# The free energy of He₂BH⁺: bounds proved in Lean

## Problem

I want rigorous lower and upper bounds on the Helmholtz free energy of the cluster He₂BH⁺ in a cavity, −T log Tr exp(−H/T), in hartree. The temperature T is 0.32 hartree, and the trace runs over all states of exactly 9 electrons, with all their spin states. A hard wall, on which the wave function vanishes, keeps the electrons inside a box about the origin, where |x|, |y| and |z| are below 4.4, 6.9 and 5.9 bohr. Otherwise the Hamiltonian is the nonrelativistic Coulomb one, with fixed point nuclei, and the energy includes their repulsion. The Lean file below gives their positions in bohr.

## Result

The exact value is between -120.17 and -19.3. The bounds differ by 84% of the size of the lower one.

## The claim in Lean 4

```lean
import Mathlib

open MeasureTheory

abbrev Space := EuclideanSpace ℝ (Fin 3)

/-- `N` quantum particles: their masses, their potential energy, and a condition on their wave function. -/
structure Particles (N : ℕ) where
  mass : Fin N → ℝ
  potential : (Fin N → Space) → ℝ
  Allowed : ((Fin N → Space) → ℝ) → Prop

def Particles.IsState {N : ℕ} (S : Particles N) (ψ : (Fin N → Space) → ℝ) : Prop :=
  ContDiff ℝ (⊤ : ℕ∞) ψ ∧ HasCompactSupport ψ ∧ S.Allowed ψ ∧ ∫ x, ψ x ^ 2 = 1

noncomputable def kinetic {N : ℕ} (mass : Fin N → ℝ) (ψ : (Fin N → Space) → ℝ)
    (x : Fin N → Space) : ℝ :=
  ∑ i, ∑ k, fderiv ℝ ψ x (Pi.single i (EuclideanSpace.single k 1)) ^ 2 / (2 * mass i)

noncomputable def Particles.energy {N : ℕ} (S : Particles N) (ψ : (Fin N → Space) → ℝ) : ℝ :=
  ∫ x, (kinetic S.mass ψ x + S.potential x * ψ x ^ 2)

noncomputable def Particles.groundEnergy {N : ℕ} (S : Particles N) : ℝ :=
  sInf (S.energy '' {ψ | S.IsState ψ})

/-- The Pauli principle for electrons, of which the first `up` have spin up and the rest spin down. -/
def Pauli {N : ℕ} (up : ℕ) (ψ : (Fin N → Space) → ℝ) : Prop :=
  ∀ i j : Fin N, i ≠ j → (i.val < up ↔ j.val < up) → ∀ x, ψ (x ∘ Equiv.swap i j) = -ψ x

/-- The Coulomb energy of electrons at `x`, among nuclei given as (charge, position). -/
noncomputable def coulomb {N : ℕ} (nuclei : List (ℝ × Space)) (x : Fin N → Space) : ℝ :=
  ∑ i, ((∑ j ∈ Finset.Iio i, 1 / ‖x i - x j‖) - (nuclei.map fun n => n.1 / ‖x i - n.2‖).sum)

/-- The Coulomb repulsion of the nuclei, with each pair counted once. -/
noncomputable def nuclearRepulsion : List (ℝ × Space) → ℝ
  | [] => 0
  | n :: rest => (rest.map fun m => n.1 * m.1 / ‖n.2 - m.2‖).sum + nuclearRepulsion rest

/-- `N` electrons, `up` of them with spin up, among fixed nuclei. -/
noncomputable def molecule (N up : ℕ) (nuclei : List (ℝ × Space)) : Particles N where
  mass _ := 1
  potential x := coulomb nuclei x + nuclearRepulsion nuclei
  Allowed := Pauli up

/-- The same particles, with a further condition on their wave function. -/
def Particles.restrict {N : ℕ} (S : Particles N) (P : ((Fin N → Space) → ℝ) → Prop) : Particles N :=
  { S with Allowed := fun ψ => S.Allowed ψ ∧ P ψ }

/-- The same particles, with `V` added to their potential energy. -/
def Particles.perturb {N : ℕ} (S : Particles N) (V : (Fin N → Space) → ℝ) : Particles N :=
  { S with potential := fun x => S.potential x + V x }

/-- The energy levels, by the min-max principle. They are counted from 0, with multiplicity. -/
noncomputable def Particles.level {N : ℕ} (S : Particles N) (k : ℕ) : ℝ :=
  sInf {E | ∃ ψ : Fin (k + 1) → (Fin N → Space) → ℝ, ∀ c : Fin (k + 1) → ℝ, ∑ a, c a ^ 2 = 1 →
    S.IsState (∑ a, c a • ψ a) ∧ S.energy (∑ a, c a • ψ a) ≤ E}

noncomputable def mean {N : ℕ} (f ψ : (Fin N → Space) → ℝ) : ℝ :=
  ∫ x, f x * ψ x ^ 2

/-- The value of `A` in the ground state, or its least value if there are several: the lower limit of
`A ψ` as the energy of `ψ` tends to the lowest. -/
noncomputable def Particles.groundValue {N : ℕ} (S : Particles N) (A : ((Fin N → Space) → ℝ) → ℝ) : ℝ :=
  sSup {a | ∃ ε > 0, ∀ ψ, S.IsState ψ → S.energy ψ ≤ S.groundEnergy + ε → a ≤ A ψ}

/-- The same particles, kept inside `region` by a hard wall. -/
def Particles.confine {N : ℕ} (S : Particles N) (region : Set Space) : Particles N :=
  S.restrict fun ψ => ∀ x, ψ x ≠ 0 → ∀ i, x i ∈ region

/-- The trace of exp(-H / T), as a supremum over finite orthonormal families of states. -/
noncomputable def Particles.partitionFunction {N : ℕ} (S : Particles N) (T : ℝ) : ℝ :=
  sSup {Z | ∃ (n : ℕ) (ψ : Fin n → (Fin N → Space) → ℝ), (∀ a, S.IsState (ψ a)) ∧
    (∀ a b, a ≠ b → ∫ x, ψ a x * ψ b x = 0) ∧ Z = ∑ a, Real.exp (-S.energy (ψ a) / T)}

noncomputable def nuclei : List (ℝ × Space) :=
  [(5, !₂[0.412, -1.495, 0]), (1, !₂[-1.817, -2.013, 0]), (2, !₂[-0.061, 2.372, 2.634]),
   (2, !₂[-0.061, 2.372, -2.634])]

def region : Set Space :=
  {r | |r 0| < 4.4 ∧ |r 1| < 6.9 ∧ |r 2| < 5.9}

noncomputable def quantity : ℝ :=
  -0.32 * Real.log (∑ up ∈ Finset.range 10,
    ((molecule 9 up nuclei).confine region).partitionFunction 0.32)

def Claim (bound : ℝ) : Prop :=
  bound ≤ quantity
```

## Numerical facts

These assertions were checked in ball arithmetic. The proof assumes them, as the proposition `Facts` about exact real numbers, with their definitions in the namespace `Numerics`. A body of `...` stands for an array in the certificate.

```python
# Left out here: 66 repetitive lines, which define qm_gauss_derivative, qm_gauss_coefficient, qm_boys_down, qm_hermite_coulomb, qm_expansion, qm_product, qm_overlap, qm_slopes, qm_triple, ZZ, XX.

def YY(a: Nat,k: Nat) -> Real:
    return (-0.7 if k==0 else -3.98 if k==1 else 2.91 if a==1 else -2.91) if a==1 or a==4 else XX(a,k)
def RR(a: Nat) -> Real:
    return 0.89 if a==0 else 2.9 if a==1 or a==4 else 2.63
def DD(i: Nat,j: Nat) -> Real:
    return sqrt(sum((YY(i,k)-YY(j,k))**2 for k in range(3)))
def DN(a: Nat,i: Nat) -> Real:
    return sqrt(sum((XX(a,k)-YY(i,k))**2 for k in range(3)))
def HH(i: Nat) -> Real:
    return 7/RR(i)**2-sum(ZZ(a)*(3.5/RR(i) if a==i and a!=1 else 1/DN(a,i)) for a in range(4))
def JJ(i: Nat,j: Nat) -> Real:
    return 3.5/RR(j) if i==j else 1/DD(j,i)
NR=sum(ZZ(a)*ZZ(b)/sqrt(sum((XX(a,k)-XX(b,k))**2 for k in range(3))) for a in range(4) for b in range(a))
assert all(i==j or RR(i)+RR(j)<DD(i,j) for i in range(5) for j in range(5))
assert all((a==i and a!=1) or RR(i)<DN(a,i) for i in range(5) for a in range(4))
assert 7.9<show(NR)
assert show(NR+sum(HH(i) for i in range(5))+sum(HH(i) for i in range(4))+(sum(real(0) if i==j else JJ(i,j) for i in range(5) for j in range(5))+sum(real(0) if i==j else JJ(i,j) for i in range(4) for j in range(4))+sum(JJ(i,j) for i in range(5) for j in range(4))+sum(JJ(i,j) for i in range(4) for j in range(5)))/2)< -19.3
```

The calls to `show` printed:

```text
[7.936717265916544025861788 +/- 2.20e-25]
[-19.36936615062012233804865 +/- 4.93e-24]
```

## Proof

Comments that start with `-->` or `/->` are Lean's own output: what is new in the first goal and its hypotheses before the next tactic, apart from very long entries. In them, … is a subterm that hasn't changed since that goal or hypothesis was last shown.

```lean
-- Left out here: 1398 repetitive declarations (Config, unit, unitOf, …, Facts).
section
open QM Finset Real
noncomputable section
def ff (R r:ℝ):=√(105/(4*π*R^7))*max (R-r) 0^2
def ob (R:ℝ)(c x:Space):=ff R ‖x-c‖
lemma fz {R r:ℝ}(h:R≤r):ff R r=0:=by simp [ff,h]
@[fun_prop] lemma obt (R c):Trial (ob R c):=by
 let b:ContDiffBump c:=⟨|R|+1,|R|+2,by positivity,by linarith⟩
 have t:Test b:=⟨b.contDiff,b.hasCompactSupport⟩
 have s:Tempered (ob R c):=by unfold ob ff;fun_prop
 convert t.trial.mul_tempered s using 1
 ext x
 rcases le_total R ‖x-c‖ with h|h
 · simp [ob,fz h]
 · rw [b.one_of_mem_closedBall (by rw [mem_closedBall_iff_norm];show _≤|R|+1;linarith [le_abs_self R]),one_mul]
lemma rad (g:ℝ→ℝ)(c:Space):∫x,g ‖x-c‖=∫r in Set.Ioi 0,4*π*r^2*g r:=by
 rw [integral_sub_right_eq_self (fun x:Space=>g ‖x‖),integral_fun_norm_addHaar]
 simp [Measure.real,EuclideanSpace.volume_ball_fin_three,mul_assoc,integral_const_mul]
 rw [ENNReal.toReal_ofReal (by positivity)];ring
lemma pol {R:ℝ}(h:0<R){g:ℝ→ℝ}(a:Fin 7→ℝ)(z:∀r,R<r→ g r=0)(p:∀r,0<r→ r<R→ g r=∑i,a i*r^i.val):∫r in Set.Ioi 0,g r=∑i,a i*(R^(i.val+1)/(i.val+1)):=by
 rw [setIntegral_eq_of_subset_of_forall_diff_eq_zero (s:=Set.Ioc 0 R) measurableSet_Ioi Set.Ioc_subset_Ioi_self (fun r k=>z r (by grind)),integral_Ioc_eq_integral_Ioo,setIntegral_congr_fun measurableSet_Ioo (fun r k=>p r k.1 k.2),←integral_Ioc_eq_integral_Ioo,←intervalIntegral.integral_of_le h.le,intervalIntegral.integral_finset_sum (fun i _=>Continuous.intervalIntegrable (by fun_prop) _ _)]
 --> ⊢ ∑ i, ∫ (x : ℝ) in 0..R, a i * x ^ ↑i = ∑ i, a i * (R ^ (↑i + 1) / (↑↑i + 1))
 simp
def pot (R:ℝ)(c x:Space):=∫y,ob R c y^2/‖y-x‖
section
variable {R:ℝ}(h:0<R)(c:Space)
include h
lemma fs {r}(k:r<R):ff R r^2=105/(4*π*R^7)*(R-r)^4:=by
 rw [ff,mul_pow,sq_sqrt (by positivity),max_eq_left (by linarith)];ring
lemma n1:∫r in Set.Ioi 0,4*π*r^2*ff R r^2=1:=by
 rw [pol h ![0,0,105/R^3,-420/R^4,630/R^5,-420/R^6,105/R^7] (fun r k=>by simp [fz k.le]) (fun r _ k=>by simp [fs h k,Fin.sum_univ_succ];field_simp;ring)]
 simp [Fin.sum_univ_succ];field_simp;ring
lemma n2:∫r in Set.Ioi 0,4*π*r^2*ff R r^2/r=3.5/R:=by
 rw [pol h ![0,105/R^3,-420/R^4,630/R^5,-420/R^6,105/R^7,0] (fun r k=>by simp [fz k.le]) (fun r _ k=>by simp [fs h k,Fin.sum_univ_succ];field_simp;ring)]
 simp [Fin.sum_univ_succ];field_simp;norm_num
lemma kin:∫x,gradSq (ob R c) x=14/R^2 := …  -- left out, as it's proved elsewhere
lemma nw (x):pot R c x=∫r in Set.Ioi 0,4*π*r^2*ff R r^2/max r ‖x-c‖:=
 newton_shells (ρ:=fun r=>ff R r^2) (by unfold ff;fun_prop) c x (by show Integrable fun y=>ob R c y^2/‖y-x‖;fun_prop)
lemma p1 (x):pot R c x≤3.5/R:=by
 rw [nw h,←n2 h]
 refine integral_mono_of_nonneg (.of_forall fun r=>by dsimp;positivity) (.of_integral_ne_zero (by rw [n2 h];positivity)) (ae_restrict_of_forall_mem measurableSet_Ioi fun r k=>div_le_div_of_nonneg_left (by positivity) k (le_max_left _ _))
lemma p2 (x)(k:0<‖x-c‖):pot R c x≤1/‖x-c‖:=by
 rw [nw h,←n1 h,←integral_div]
 exact integral_mono_of_nonneg (.of_forall fun r=>by dsimp;positivity) ((integrable_of_integral_eq_one (n1 h)).div_const _) (.of_forall fun r=>div_le_div_of_nonneg_left (by positivity) k (le_max_right _ _))
lemma p3:pot R c c=3.5/R:=by
 rw [nw h,←n2 h];/-> ⊢ ∫ (r : ℝ) in Set.Ioi 0, 4 * π * r ^ 2 * ff R r ^ 2 / max r ‖c - c‖ = ∫ (r : ℝ) in Set.Ioi 0, 4 * π * r ^ 2 * ff R r ^ 2 / r -/ exact setIntegral_congr_fun measurableSet_Ioi fun r (k:0<r)=>by simp [k.le]
lemma p4 (x)(k:R<‖x-c‖):pot R c x=1/‖x-c‖:=by
 rw [nw h,←n1 h,←integral_div];congr 1;ext r
 --> r : ℝ  ⊢ 4 * π * r ^ 2 * ff R r ^ 2 / max r ‖x - c‖ = 4 * π * r ^ 2 * ff R r ^ 2 / ‖x - c‖
 rcases le_total R r with l|l
 --> l : R ≤ r
 · simp [fz l]
 --> l : r ≤ R
 · rw [max_eq_right (by linarith)]
end
open Numerics
def vv (X:ℕ→ℝ):Space:=!₂[X 0,X 1,X 2]
lemma vd (X Y):‖vv X-vv Y‖=√(∑k∈range 3,(X k-Y k)^2):=by
 simp [vv,EuclideanSpace.norm_eq,Fin.sum_univ_three,sum_range_succ]
lemma rp (i):0<RR i:=by unfold RR;/-> ⊢ 0 < if i = 0 then 0.89 else if i = 1 ∨ i = 4 then 2.9 else 2.63 -/ split_ifs <;>norm_num
def oo (i:ℕ):=ob (RR i) (vv (YY i))
@[fun_prop] lemma ot (i):Trial (oo i):=obt _ _
lemma os {i x}(h:oo i x≠0):‖x-vv (YY i)‖<RR i:=not_le.1 fun k=>h (fz k)
lemma nuc:nuclei=nucleiOf 4 ZZ XX:=rfl
lemma nr:nuclearRepulsion nuclei=NR:=by rw [nuc,nuclearRepulsion_nucleiOf];rfl
lemma upper (F:U.Facts):∃ψ,((molecule 9 5 nuclei).confine region).IsState ψ∧(molecule 9 5 nuclei).energy ψ< -19.3:=by
 obtain ⟨f1,f2,-,f4,-⟩:=F
 --> f1 : ∀ i < 5, ∀ j < 5, i = j ∨ RR i + RR j < DD i j
 --> f2 : ∀ i < 5, ∀ a < 4, a = i ∧ a ≠ 1 ∨ RR i < DN a i
 --> f4 : NR + ∑ i ∈ range 5, HH i + ∑ i ∈ range 4, HH i + (((∑ i ∈ range 5, ∑ j ∈ range 5, if i = j then 0 else JJ i j) + ∑ i ∈ range 4, ∑ j ∈ range 4, if i = j then 0 else JJ i j) + ∑ i ∈ range 5, ∑ j ∈ range 4, JJ i j + ∑ i ∈ range 4, ∑ j ∈ range 5, JJ i j) / 2 < -19.3
 have sep(i)(a:i<5)(j)(b:j<5)(n:i≠j):RR i+RR j<‖vv (YY i)-vv (YY j)‖:=by
  rw [vd];/-> ⊢ RR i + RR j < √(∑ k ∈ range 3, (YY i k - YY j k) ^ 2) -/ exact (f1 i (by simpa using a) j (by simpa using b)).resolve_left n
 have dj(i)(a:i<5)(j)(b:j<5)(n:i≠j)(x):oo i x*oo j x=0:=by
  by_contra k
  --> k : ¬oo i x * oo j x = 0  ⊢ False
  linarith [os (left_ne_zero_of_mul k),os (right_ne_zero_of_mul k),sep i a j b n,norm_sub_le_norm_sub_add_norm_sub (vv (YY i)) x (vv (YY j)),norm_sub_rev x (vv (YY i))]
 have O(n)(k:n≤5):Orbitals n oo:=⟨fun i _=>ot i,fun i a j b=>by
  --> n : ℕ;  k : n ≤ 5;  i : ℕ;  a : i < n;  j : ℕ;  b : j < n
  --> ⊢ ∫ (y : Space), oo i y * oo j y = if i = j then 1 else 0
  split_ifs with e
  --> e : i = j  ⊢ ∫ (y : Space), oo i y * oo j y = 1
  · subst e;simp only [←sq];/-> b : i < n  ⊢ ∫ (y : Space), oo i y ^ 2 = 1 -/ exact (rad (fun r=>ff (RR i) r^2) _).trans (n1 (rp i))
  --> e : ¬i = j  ⊢ ∫ (y : Space), oo i y * oo j y = 0
  · simp [dj i (by omega) j (by omega) e]⟩
 have H(i)(a:i<5):form₁ (fun y=>-(nuclei.map fun n=>n.1/‖y-n.2‖).sum) (oo i) (oo i)=HH i:=by
  simp only [nuc,sum_nucleiOf]
  --> ⊢ form₁ (fun y => -∑ x ∈ range 4, ZZ x / ‖y - !₂[XX x 0, XX x 1, XX x 2]‖) (oo i) (oo i) = HH i
  rw [form₁_self (by fun_prop) (ot i)]
  --> ⊢ (∫ (x : Space), gradSq (oo i) x) / 2 + ∫ (x : Space), (-∑ x_1 ∈ range 4, ZZ x_1 / ‖x - !₂[XX x_1 0, XX x_1 1, XX x_1 2]‖) * oo i x ^ 2 = HH i
  simp only [neg_mul,integral_neg,sum_mul]
  --> ⊢ … + -∫ (a : Space), ∑ i_1 ∈ range 4, ZZ i_1 / ‖a - !₂[XX i_1 0, XX i_1 1, XX i_1 2]‖ * oo i a ^ 2 = HH i
  rw [integral_finsetSum _ (by intros;fun_prop),HH,sub_eq_add_neg]
  --> ⊢ … + -∑ i_1 ∈ range 4, ∫ (a : Space), … = 7 / RR i ^ 2 + -∑ a ∈ range 4, ZZ a * if a = i ∧ a ≠ 1 then 3.5 / RR i else 1 / DN a i
  refine congrArg₂ _ (by rw [oo,kin (rp i)];ring) (congrArg _ (sum_congr rfl fun b k=>?_))
  --> b : ℕ;  k : b ∈ range 4
  --> ⊢ ∫ (a : Space), ZZ b / ‖a - !₂[XX b 0, XX b 1, XX b 2]‖ * oo i a ^ 2 = ZZ b * if b = i ∧ b ≠ 1 then 3.5 / RR i else 1 / DN b i
  trans ZZ b*pot (RR i) (vv (YY i)) (vv (XX b))
  --> ⊢ … = ZZ b * pot (RR i) (vv (YY i)) (vv (XX b))
  · rw [pot,←integral_const_mul];congr 1;ext x;unfold oo vv;/-> x : Space  ⊢ ZZ b / ‖x - !₂[XX b 0, XX b 1, XX b 2]‖ * ob (RR i) !₂[YY i 0, YY i 1, YY i 2] x ^ 2 = ZZ b * (ob (RR i) !₂[YY i 0, YY i 1, YY i 2] x ^ 2 / ‖x - !₂[XX b 0, XX b 1, XX b 2]‖) -/ ring
  --> ⊢ ZZ b * pot (RR i) (vv (YY i)) (vv (XX b)) = ZZ b * if b = i ∧ b ≠ 1 then 3.5 / RR i else 1 / DN b i
  congr 1
  --> ⊢ pot (RR i) (vv (YY i)) (vv (XX b)) = if b = i ∧ b ≠ 1 then 3.5 / RR i else 1 / DN b i
  split_ifs with e
  --> e : b = i ∧ b ≠ 1  ⊢ pot (RR i) (vv (YY i)) (vv (XX b)) = 3.5 / RR i
  · have:XX b=YY i:=by ext l;/-> l : ℕ  ⊢ XX b l = YY i l -/ rw [YY,if_neg (by grind),e.1]
    rw [this,p3 (rp i)]
  --> e : ¬(b = i ∧ b ≠ 1)  ⊢ pot (RR i) (vv (YY i)) (vv (XX b)) = 1 / DN b i
  · rw [p4 (rp i) _ _ (by rw [vd];exact (f2 i (by simpa using a) b (by simpa using k)).resolve_left e),vd];/-> ⊢ 1 / √(∑ k ∈ range 3, (XX b k - YY i k) ^ 2) = 1 / DN b i -/ rfl
 let g:=fun i j k l=>∫y,∫z,(oo i*oo j) y*(oo k*oo l) z/‖y-z‖
 have J(i)(a:i<5)(j)(b:j<5):g i i j j≤JJ i j:=by
  have e:g i i j j=∫y,oo i y^2*pot (RR j) (vv (YY j)) y:=by
   simp only [g,pot,←integral_const_mul];congr 1;ext y;congr 1;ext z
   --> y z : Space
   --> ⊢ (oo i * oo i) y * (oo j * oo j) z / ‖y - z‖ = oo i y ^ 2 * (ob (RR j) (vv (YY j)) z ^ 2 / ‖z - y‖)
   simp only [Pi.mul_apply,oo,norm_sub_rev y z];/-> ⊢ ob (RR i) (vv (YY i)) y * ob (RR i) (vv (YY i)) y * (ob (RR j) (vv (YY j)) z * ob (RR j) (vv (YY j)) z) / ‖z - y‖ = ob (RR i) (vv (YY i)) y ^ 2 * … -/ ring
  rw [e,JJ]
  --> ⊢ ∫ (y : Space), oo i y ^ 2 * pot (RR j) (vv (YY j)) y ≤ if i = j then 3.5 / RR j else 1 / DD j i
  have p:∀ᵐy,0≤oo i y^2*pot (RR j) (vv (YY j)) y:=.of_forall fun y=>by unfold pot;/-> y : Space  ⊢ 0 ≤ oo i y ^ 2 * ∫ (y_1 : Space), ob (RR j) (vv (YY j)) y_1 ^ 2 / ‖y_1 - y‖ -/ positivity
  split_ifs with k
  --> k : i = j  ⊢ ∫ (y : Space), oo i y ^ 2 * pot (RR j) (vv (YY j)) y ≤ 3.5 / RR j
  · refine (integral_mono_of_nonneg (g:=fun y=>oo i y^2*(3.5/RR j)) p (by fun_prop) (.of_forall fun y=>mul_le_mul_of_nonneg_left (p1 (rp j) _ _) (sq_nonneg _))).trans ?_
    --> ⊢ ∫ (a : Space), oo i a ^ 2 * (3.5 / RR j) ≤ 3.5 / RR j
    simp [integral_mul_const,sq,(O 5 le_rfl).overlap i a i a]
  --> k : ¬i = j  ⊢ ∫ (y : Space), oo i y ^ 2 * pot (RR j) (vv (YY j)) y ≤ 1 / DD j i
  · have q:=p2 (rp i) (vv (YY i)) (vv (YY j)) (by linarith [sep j b i a (Ne.symm k),rp i,rp j])
    --> q : pot (RR i) (vv (YY i)) (vv (YY j)) ≤ 1 / ‖vv (YY j) - vv (YY i)‖
    rw [vd] at q
    --> q : pot (RR i) (vv (YY i)) (vv (YY j)) ≤ 1 / √(∑ k ∈ range 3, (YY j k - YY i k) ^ 2)
    refine (integral_mono_of_nonneg (g:=fun y=>oo i y^2/‖y-vv (YY j)‖) p (by fun_prop) ?_).trans q
    --> ⊢ (fun x => oo i x ^ 2 * pot (RR j) (vv (YY j)) x) ≤ᵐ[volume] fun y => oo i y ^ 2 / ‖y - vv (YY j)‖
    filter_upwards [volume.ae_ne (vv (YY j))] with y n
    --> y : Space;  n : y ≠ vv (YY j)  ⊢ oo i y ^ 2 * pot (RR j) (vv (YY j)) y ≤ oo i y ^ 2 / ‖y - vv (YY j)‖
    rw [←mul_one_div];/-> ⊢ oo i y ^ 2 * pot (RR j) (vv (YY j)) y ≤ oo i y ^ 2 * (1 / ‖y - vv (YY j)‖) -/ exact mul_le_mul_of_nonneg_left (p2 (rp j) _ _ (norm_sub_pos_iff.2 n)) (sq_nonneg _)
 have K(i)(a:i<5)(j)(b:j<5):g i i j j-g i j j i≤ if i=j then 0 else JJ i j:=by
  split_ifs with e
  --> e : i = j  ⊢ g i i j j - g i j j i ≤ 0
  · simp [e]
  --> e : ¬i = j  ⊢ g i i j j - g i j j i ≤ JJ i j
  · simpa [g,dj i a j b e] using J i a j b
 obtain ⟨t,p,n⟩:=occupy_spec (N:=9) (O 5 le_rfl) (O 4 (by omega)) rfl
 --> t : Trial (occupy 9 5 oo oo);  p : Pauli 5 (occupy 9 5 oo oo)
 --> n : ∫ (x : Config 9), occupy 9 5 oo oo x ^ 2 = 1
 have E:(molecule 9 5 nuclei).energy (occupy 9 5 oo oo)< -19.3:=by
  rw [←form_self,(elements_molecule 9 5 nuclei).single (O 5 le_rfl) (O 4 (by omega)) rfl,nr]
  refine lt_of_le_of_lt ?_ f4
  refine add_le_add (add_le_add (add_le_add le_rfl ?_) ?_) (div_le_div_of_nonneg_right (add_le_add (add_le_add (add_le_add ?_ ?_) ?_) ?_) (by norm_num))
  --> ⊢ ∑ i ∈ range 5, form₁ (fun y => -(List.map (fun n => n.1 / ‖y - n.2‖) nuclei).sum) (oo i) (oo i) ≤ ∑ i ∈ range 5, HH i
  all_goals refine sum_le_sum fun i a=>?_;rw [mem_range] at a
  --> i : ℕ;  a : i < 5
  --> ⊢ form₁ (fun y => -(List.map (fun n => n.1 / ‖y - n.2‖) nuclei).sum) (oo i) (oo i) ≤ HH i
  iterate 2 exact (H i (by omega)).le
  --> i : ℕ;  a : i < 5
  --> ⊢ ∑ j ∈ range 5, ((∫ (y : Space) (z : Space), (oo i * oo i) y * (oo j * oo j) z / ‖y - z‖) - ∫ (y : Space) (z : Space), (oo i * oo j) y * (oo j * oo i) z / ‖y - z‖) ≤ ∑ j ∈ range 5, if i = j then 0 else JJ i j
  all_goals refine sum_le_sum fun j b=>?_;rw [mem_range] at b
  --> j : ℕ;  b : j < 5  ⊢ … - … ≤ if i = j then 0 else JJ i j
  iterate 2 exact K i (by omega) j (by omega)
  --> j : ℕ;  b : j < 4  ⊢ ∫ (y : Space) (z : Space), (oo i * oo i) y * (oo j * oo j) z / ‖y - z‖ ≤ JJ i j
  iterate 2 exact J i (by omega) j (by omega)
 have ins(i)(a:i<5)(x)(k:x∉region):oo i x=0:=by
  by_contra z
  --> z : ¬oo i x = 0  ⊢ False
  have q(l):=abs_lt.1 ((PiLp.norm_apply_le (x-vv (YY i)) l).trans_lt (os z))
  --> q : ∀ (l : Fin 3), -RR i < (x - vv (YY i)).ofLp l ∧ (x - vv (YY i)).ofLp l < RR i
  have a0:=q 0;have a1:=q 1;have a2:=q 2
  --> a0 : -RR i < (x - vv (YY i)).ofLp 0 ∧ (x - vv (YY i)).ofLp 0 < RR i
  --> a1 : -RR i < (x - vv (YY i)).ofLp 1 ∧ (x - vv (YY i)).ofLp 1 < RR i
  --> a2 : -RR i < (x - vv (YY i)).ofLp 2 ∧ (x - vv (YY i)).ofLp 2 < RR i
  apply k;clear * - a a0 a1 a2
  --> ⊢ x ∈ region
  simp only [region,Set.mem_setOf_eq,abs_lt]
  --> ⊢ (-4.4 < x.ofLp 0 ∧ x.ofLp 0 < 4.4) ∧ (-6.9 < x.ofLp 1 ∧ x.ofLp 1 < 6.9) ∧ -5.9 < x.ofLp 2 ∧ x.ofLp 2 < 5.9
  interval_cases i <;>simp [vv,YY,XX,RR] at a0 a1 a2 <;>grind
 have ad:=admits_confined (region:=region) t p (by
  --> ⊢ ∀ (x : Config 9), occupy 9 5 oo oo x ≠ 0 → ∀ (i : Fin 9), x i ∈ region
  intro x k i;by_contra z;apply k
  --> x : Config 9;  k : occupy 9 5 oo oo x ≠ 0;  i : Fin 9;  z : x i ∉ region  ⊢ occupy 9 5 oo oo x = 0
  unfold occupy slater
  --> ⊢ (Matrix.of fun i k => sameSpin 5 i k * (fun i => if ↑i < 5 then oo ↑i else oo (↑i - 5)) k (x i)).det / √(Slater.count 9 5) = 0
  rw [Matrix.det_eq_zero_of_row_eq_zero i,zero_div]
  --> ⊢ ∀ (j : Fin 9), Matrix.of (fun i k => …) i j = 0
  intro j;simp only [Matrix.of_apply];/-> j : Fin 9  ⊢ sameSpin 5 i j * (if ↑j < 5 then oo ↑j else oo (↑j - 5)) (x i) = 0 -/ split_ifs <;>rw [ins _ (by omega) _ z,mul_zero])
 --> ad : Admits (fun φ => Pauli 5 φ ∧ ∀ (x : Config 9), φ x ≠ 0 → ∀ (i : Fin 9), x i ∈ region) (occupy 9 5 oo oo)
 have r:Regular ((molecule 9 5 nuclei).confine region):=(regular_molecule 9 5 nuclei).restrict ad (by rw [n];norm_num) (by
  --> ⊢ ∀ (t : ℝ) (f g : Config 9 → ℝ), Test f → Test g → (∀ (x : Fin 9 → Space), f x ≠ 0 → ∀ (i : Fin 9), x i ∈ region) → (∀ (x : Fin 9 → Space), g x ≠ 0 → ∀ (i : Fin 9), x i ∈ region) → ∀ (x : Fin 9 → Space), (fun x => t * f x + g x) x ≠ 0 → ∀ (i : Fin 9), x i ∈ region
  intro t f g _ _ a b x k
  --> J : ∀ i < 5, ∀ j < 5, g✝ i i j j ≤ JJ i j
  --> K : ∀ i < 5, ∀ j < 5, g✝ i i j j - g✝ i j j i ≤ if i = j then 0 else JJ i j;  t : ℝ
  --> f g : Config 9 → ℝ;  a✝¹ : Test f;  a✝ : Test g
  --> a : ∀ (x : Fin 9 → Space), f x ≠ 0 → ∀ (i : Fin 9), x i ∈ region
  --> b : ∀ (x : Fin 9 → Space), g x ≠ 0 → ∀ (i : Fin 9), x i ∈ region;  x : Fin 9 → Space
  --> k : (fun x => t * f x + g x) x ≠ 0
  by_cases z:f x=0
  --> z : f x = 0
  · exact b x (by simpa [z] using k)
  --> z : ¬f x = 0
  · exact a x z)
 have l:=r.groundEnergy_lt (E:= -19.3) ad (by rw [n,mul_one];/-> ⊢ ((molecule 9 5 nuclei).confine region).energy (occupy 9 5 oo oo) < -19.3 -/ exact E)
 --> l : ((molecule 9 5 nuclei).confine region).groundEnergy < -19.3
 by_contra! k
 --> k : ∀ (ψ : (Fin 9 → Space) → ℝ), ((molecule 9 5 nuclei).confine region).IsState ψ → -19.3 ≤ (molecule 9 5 nuclei).energy ψ
 --> ⊢ False
 exact l.not_ge (r.le_groundEnergy_iff_states.2 k)
end
end

-- Module L
section
open QM Finset Real
noncomputable section
def hs (Z:ℝ)(c:Space)(χ:Space→ℝ)(x:Space):=hydrogenState Z (0,0,0) (x-c)*χ x
lemma hy {Z:ℝ}(z:0<Z)(l:Z≤6.25)(c:Space){χ:Space→ℝ}(t:Tempered χ)(s:ContDiff ℝ (⊤:ℕ∞) χ)(b:∀x,χ x^2≤1):Rapid (hs Z c χ)∧(∫x,hs Z c χ x^2)≤1∧∀u,Test u→ -4.883*(∫x,(χ x*u x)^2)≤(∫x,gradSq (fun x=>χ x*u x) x)/2-Z*(∫x,1/‖x-c‖*(χ x*u x)^2)+(Z^2/2-4.883)*(∫x,hs Z c χ x*u x)^2:=by
 have m:(0,0,0)∈hydrogenShells 1:=by decide
 have a:Trial fun x=>hydrogenState Z (0,0,0) (x-c):=by simp only [hydrogenState_zero z];/-> ⊢ Trial fun x => √(Z ^ 3 / π) * rexp (-Z * ‖x - c‖) -/ fun_prop (disch:=positivity)
 have n:∫x,hydrogenState Z (0,0,0) (x-c)^2=1:=by
  rw [integral_sub_right_eq_self (fun x=>hydrogenState Z (0,0,0) x^2)];/-> ⊢ ∫ (x : Space), hydrogenState Z (0, 0, 0) x ^ 2 ∂volume = 1 -/ simpa [sq] using hydrogenState_orthonormal z m m
 have r:Trial (hs Z c χ):=a.mul_tempered t
 refine ⟨r.rapid,?_,fun u h=>?_⟩
 --> ⊢ ∫ (x : Space), hs Z c χ x ^ 2 ≤ 1
 · rw [←n];/-> ⊢ ∫ (x : Space), hs Z c χ x ^ 2 ≤ ∫ (x : Space), hydrogenState Z (0, 0, 0) (x - c) ^ 2 -/ exact integral_mono (r.pow 2).integrable (a.pow 2).integrable fun x=>by simp only [hs,mul_pow];/-> x : Space  ⊢ hydrogenState Z (0, 0, 0) (x - c) ^ 2 * χ x ^ 2 ≤ hydrogenState Z (0, 0, 0) (x - c) ^ 2 -/ exact mul_le_of_le_one_right (sq_nonneg _) (b x)
 --> u : Space → ℝ;  h : Test u
 have v:=h.smooth_mul s
 --> v : Test fun x => χ x * u x
 have g:=hydrogen_shells z c 1 v
 --> g : (bohrLevel Z 1 * ∫ (x : Space), (χ x * u x) ^ 2) - ∑ q ∈ hydrogenShells 1, (bohrLevel Z 1 - bohrLevel Z (q.2.2 + q.1)) * (∫ (x : Space), hydrogenState Z q (x - c) * (χ x * u x)) ^ 2 ≤ form₁ (fun x => -Z / ‖x - c‖) (fun x => χ x * u x) fun x => χ x * u x
 have k:=cauchy_schwarz a.memLp v.memLp
 --> k : (∫ (x : Space), hydrogenState Z (0, 0, 0) (x - c) * (χ x * u x)) ^ 2 ≤ (∫ (x : Space), hydrogenState Z (0, 0, 0) (x - c) ^ 2) * ∫ (x : Space), (χ x * u x) ^ 2
 rw [n] at k
 --> k : (∫ (x : Space), hydrogenState Z (0, 0, 0) (x - c) * (χ x * u x)) ^ 2 ≤ 1 * ∫ (x : Space), (χ x * u x) ^ 2
 rw [show hydrogenShells 1={(0,0,0)} by decide,sum_singleton,form₁_self (by fun_prop) v.trial] at g
 --> g : … - (bohrLevel Z 1 - bohrLevel Z ((0, 0, 0).2.2 + (0, 0, 0).1)) * (∫ (x : Space), hydrogenState Z (0, 0, 0) (x - c) * (χ x * u x)) ^ 2 ≤ (∫ (x : Space), gradSq (fun x => χ x * u x) x) / 2 + ∫ (x : Space), -Z / ‖x - c‖ * (χ x * u x) ^ 2
 have e:∫x,-Z/‖x-c‖*(χ x*u x)^2= -Z*∫x,1/‖x-c‖*(χ x*u x)^2:=by rw [←integral_const_mul];congr 1;ext x;/-> x : Space  ⊢ -Z / ‖x - c‖ * (χ x * u x) ^ 2 = -Z * (1 / ‖x - c‖ * (χ x * u x) ^ 2) -/ ring
 rw [e] at g
 --> g : … ≤ … + -Z * ∫ (x : Space), 1 / ‖x - c‖ * (χ x * u x) ^ 2
 norm_num [bohrLevel,hs,mul_assoc] at g k ⊢
 --> g : (-(Z / 2) ^ 2 / 2 * ∫ (x : Space), (χ x * u x) ^ 2) - (-(Z / 2) ^ 2 / 2 - -Z ^ 2 / 2) * … + Z * ∫ (x : Space), ‖x - c‖⁻¹ * (χ x * u x) ^ 2 ≤ …
 --> k : (∫ (x : Space), hydrogenState Z (0, 0, 0) (x - c) * (χ x * u x)) ^ 2 ≤ ∫ (x : Space), (χ x * u x) ^ 2
 --> ⊢ -(4883 / 1000 * ∫ (x : Space), (χ x * u x) ^ 2) ≤ (… - Z * ∫ (x : Space), ‖x - c‖⁻¹ * (χ x * u x) ^ 2) + (Z ^ 2 / 2 - 4883 / 1000) * (∫ (x : Space), hydrogenState Z (0, 0, 0) (x - c) * (χ x * u x)) ^ 2
 nlinarith [mul_le_mul_of_nonneg_left k (show 0≤4.883-Z^2/8 by nlinarith)]
def th (x:Space):ℝ:=π/17.729114*(2.229*x 1-0.518*x 0+3.545771)
lemma thl (x c:Space):|th x-th c|≤0.4056*‖x-c‖:=by
 apply abs_le_of_sq_le_sq _ (by positivity)
 --> ⊢ (th x - th c) ^ 2 ≤ (0.4056 * ‖x - c‖) ^ 2
 have a:(2.229*(x 1-c 1)-0.518*(x 0-c 0))^2≤5.236765*‖x-c‖^2:=by
  simp [EuclideanSpace.norm_sq_eq,Fin.sum_univ_three]
  --> ⊢ … ≤ 5.236765 * ((x.ofLp 0 - c.ofLp 0) ^ 2 + (x.ofLp 1 - c.ofLp 1) ^ 2 + (x.ofLp 2 - c.ofLp 2) ^ 2)
  nlinarith [sq_nonneg (x 2-c 2),sq_nonneg (0.518*(x 1-c 1)+2.229*(x 0-c 0))]
 have b:π^2≤9.87:=by nlinarith [pi_pos,pi_lt_d4]
 have:=mul_le_mul b a (sq_nonneg _) (by norm_num)
 --> this : π ^ 2 * (2.229 * (x.ofLp 1 - c.ofLp 1) - 0.518 * (x.ofLp 0 - c.ofLp 0)) ^ 2 ≤ 9.87 * (5.236765 * ‖x - c‖ ^ 2)
 unfold th;norm_num at this ⊢;/-> this : π ^ 2 * (2229 / 1000 * (x.ofLp 1 - c.ofLp 1) - 259 / 500 * (x.ofLp 0 - c.ofLp 0)) ^ 2 ≤ 987 / 100 * (1047353 / 200000 * ‖x - c‖ ^ 2)  ⊢ (π / (8864557 / 500000) * (2229 / 1000 * x.ofLp 1 - 259 / 500 * x.ofLp 0 + 3545771 / 1000000) - π / (8864557 / 500000) * (2229 / 1000 * c.ofLp 1 - 259 / 500 * c.ofLp 0 + 3545771 / 1000000)) ^ 2 ≤ (507 / 1250 * ‖x - c‖) ^ 2 -/ nlinarith [sq_nonneg ‖x-c‖]
lemma sl (x c:Space):1/‖x-c‖*sin (th x-th c)^2≤0.4056*|sin (th x-th c)|:=by
 rw [one_div_mul_eq_div];apply div_le_of_le_mul₀ (by positivity) (by positivity)
 --> ⊢ sin (th x - th c) ^ 2 ≤ 0.4056 * |sin (th x - th c)| * ‖x - c‖
 nlinarith [abs_sin_le_abs.trans (thl x c),sq_abs (sin (th x-th c)),abs_nonneg (sin (th x-th c))]
def cc:Fin 4→Space:=![!₂[0.412,-1.495,0],!₂[-1.817,-2.013,0],!₂[-0.061,2.372,2.634],!₂[-0.061,2.372,-2.634]]
def VV (x:Space):ℝ:=5*(1/‖x-cc 0‖)+1/‖x-cc 1‖+2*(1/‖x-cc 2‖)+2*(1/‖x-cc 3‖)
set_option maxHeartbeats 2000000 in
lemma low {up ψ}(hu:up≤9)(t:Test ψ)(p:Pauli up ψ)(n:∫x,ψ x^2=1):nuclearRepulsion nuclei-104.67+0.02*(∑i,∫x,gradSqOf i ψ x)≤(molecule 9 up nuclei).energy ψ:=by
 have t1:Tempered th:=by unfold th;/-> ⊢ Tempered fun x => π / 17.729114 * (2.229 * x.ofLp 1 - 0.518 * x.ofLp 0 + 3.545771) -/ fun_prop
 have t2:ContDiff ℝ (⊤:ℕ∞) th:=by unfold th;/-> ⊢ ContDiff ℝ ↑⊤ fun x => π / 17.729114 * (2.229 * x.ofLp 1 - 0.518 * x.ofLp 0 + 3.545771) -/ fun_prop
 have t3:Differentiable ℝ th:=t2.differentiable (by simp)
 have tv:Weight VV:=by unfold VV;/-> ⊢ Weight fun x => 5 * (1 / ‖x - cc 0‖) + 1 / ‖x - cc 1‖ + 2 * (1 / ‖x - cc 2‖) + 2 * (1 / ‖x - cc 3‖) -/ fun_prop
 have A(c):=hy (Z:=6.25) (by norm_num) le_rfl c t1.cos t2.cos fun _=>cos_sq_le_one _
 --> A : ∀ (c : Space), Rapid (hs 6.25 c fun x => cos (th x)) ∧ ∫ (x : Space), hs 6.25 c (fun x => cos (th x)) x ^ 2 ≤ 1 ∧ ∀ (u : Space → ℝ), Test u → -4.883 * ∫ (x : Space), (cos (th x) * u x) ^ 2 ≤ ((∫ (x : Space), gradSq (fun x => cos (th x) * u x) x) / 2 - 6.25 * ∫ (x : Space), 1 / ‖x - c‖ * (cos (th x) * u x) ^ 2) + (6.25 ^ 2 / 2 - 4.883) * (∫ (x : Space), hs 6.25 c (fun x => cos (th x)) x * u x) ^ 2
 have B(c):=hy (Z:=25/6) (by norm_num) (by norm_num) c t1.sin t2.sin fun _=>sin_sq_le_one _
 --> B : ∀ (c : Space), Rapid (hs (25 / 6) c fun x => sin (th x)) ∧ ∫ (x : Space), hs (25 / 6) c (fun x => sin (th x)) x ^ 2 ≤ 1 ∧ ∀ (u : Space → ℝ), Test u → -4.883 * ∫ (x : Space), (sin (th x) * u x) ^ 2 ≤ ((∫ (x : Space), gradSq (fun x => sin (th x) * u x) x) / 2 - 25 / 6 * ∫ (x : Space), 1 / ‖x - c‖ * (sin (th x) * u x) ^ 2) + ((25 / 6) ^ 2 / 2 - 4.883) * (∫ (x : Space), hs (25 / 6) c (fun x => sin (th x)) x * u x) ^ 2
 let f(a:Fin 4):=if a.val<2 then hs 6.25 (cc a) (fun x=>cos (th x)) else hs (25/6) (cc a) (fun x=>sin (th x))
 let w:Fin 4→ℝ:=![12.207,2.442,1.899,1.899]
 have wp(a):0≤w a:=by fin_cases a <;>norm_num [w]
 have fr(a):Rapid (f a)∧∫x,f a x^2≤1:=by
  simp only [f];split_ifs
  --> h✝ : ↑a < 2
  --> ⊢ Rapid (hs 6.25 (cc a) fun x => cos (th x)) ∧ ∫ (x : Space), hs 6.25 (cc a) (fun x => cos (th x)) x ^ 2 ≤ 1
  exacts [⟨(A _).1,(A _).2.1⟩,⟨(B _).1,(B _).2.1⟩]
 have one(u)(h:Test u): -8.013*(∫x,u x^2)≤form₁ (fun x=>(-25/24)*VV x) u u+∑a,w a*(∫x,f a x*u x)^2:=by
  have N:∫x,((cos (th x)*u x)^2+(sin (th x)*u x)^2)=∫x,u x^2:=by simp [mul_pow,←add_mul]
  have hc:=h.smooth_mul t2.cos
  --> hc : Test fun x => cos (th x) * u x
  have hn:=h.smooth_mul t2.sin
  --> hn : Test fun x => sin (th x) * u x
  have G:∫x,(gradSq (fun x=>cos (th x)*u x) x+gradSq (fun x=>sin (th x)*u x) x)≤∫x,(gradSq u x+0.165*u x^2):=by
   refine integral_mono (by fun_prop) (by fun_prop) fun x=>?_
   --> x : Space
   --> ⊢ gradSq (fun x => cos (th x) * u x) x + gradSq (fun x => sin (th x) * u x) x ≤ gradSq u x + 0.165 * u x ^ 2
   have g:gradSq th x≤0.165:=by
    unfold gradSq th
    --> ⊢ ∑ k, pd (unit k) (fun x => π / 17.729114 * (2.229 * x.ofLp 1 - 0.518 * x.ofLp 0 + 3.545771)) x ^ 2 ≤ 0.165
    simp (disch:=fun_prop) only [pd_const_mul,pd_add,pd_sub,pd_const,pd_coord]
    --> ⊢ ∑ x, (π / 17.729114 * (((2.229 * if 1 = x then 1 else 0) - 0.518 * if 0 = x then 1 else 0) + 0)) ^ 2 ≤ 0.165
    simp [Fin.sum_univ_three,unit];norm_num;/-> ⊢ (π / (8864557 / 500000) * (259 / 500)) ^ 2 + (π / (8864557 / 500000) * (2229 / 1000)) ^ 2 ≤ 33 / 200 -/ nlinarith [pi_pos,pi_lt_d4]
   refine le_trans (le_of_eq ?_) (add_le_add le_rfl (mul_le_mul_of_nonneg_right g (sq_nonneg (u x))))
   --> ⊢ … = gradSq u x + gradSq th x * u x ^ 2
   simp only [gradSq,sum_mul,←sum_add_distrib];refine sum_congr rfl fun k _=>?_
   --> k : Fin 3;  x✝ : k ∈ univ
   --> ⊢ pd (unit k) (fun x => cos (th x) * u x) x ^ 2 + pd (unit k) (fun x => sin (th x) * u x) x ^ 2 = pd (unit k) u x ^ 2 + pd (unit k) th x ^ 2 * u x ^ 2
   rw [pd_mul (t3 x).cos h.differentiableAt,pd_mul (t3 x).sin h.differentiableAt,pd_comp (hasDerivAt_cos _) (t3 x),pd_comp (hasDerivAt_sin _) (t3 x)]
   --> ⊢ (-sin (th x) * pd (unit k) th x * u x + cos (th x) * pd (unit k) u x) ^ 2 + (cos (th x) * pd (unit k) th x * u x + sin (th x) * pd (unit k) u x) ^ 2 = …
   linear_combination (pd (unit k) u x^2+pd (unit k) th x^2*u x^2)*sin_sq_add_cos_sq (th x)
  have V:∫x,VV x*u x^2≤∫x,(5*(1/‖x-cc 0‖*(cos (th x)*u x)^2)+1/‖x-cc 1‖*(cos (th x)*u x)^2+2*(1/‖x-cc 2‖*(sin (th x)*u x)^2)+2*(1/‖x-cc 3‖*(sin (th x)*u x)^2)+2.9253*u x^2):=by
   refine integral_mono (by fun_prop) (by fun_prop) fun x=>?_
   --> x : Space  ⊢ VV x * u x ^ 2 ≤ …
   have e(a):th (cc a)=if a.val<2 then 0 else π/2:=by fin_cases a <;>norm_num [th,cc] <;>ring
   have q(a):=mul_le_mul_of_nonneg_right (sl x (cc a)) (sq_nonneg (u x))
   --> q : ∀ (a : Fin 4), 1 / ‖x - cc a‖ * sin (th x - th (cc a)) ^ 2 * u x ^ 2 ≤ 0.4056 * |sin (th x - th (cc a))| * u x ^ 2
   have a:=q 0;have b:=q 1;have c:=q 2;have d:=q 3
   --> a : 1 / ‖x - cc 0‖ * sin (th x - th (cc 0)) ^ 2 * u x ^ 2 ≤ 0.4056 * |sin (th x - th (cc 0))| * u x ^ 2
   --> b : 1 / ‖x - cc 1‖ * sin (th x - th (cc 1)) ^ 2 * u x ^ 2 ≤ 0.4056 * |sin (th x - th (cc 1))| * u x ^ 2
   --> c : 1 / ‖x - cc 2‖ * sin (th x - th (cc 2)) ^ 2 * u x ^ 2 ≤ 0.4056 * |sin (th x - th (cc 2))| * u x ^ 2
   --> d : 1 / ‖x - cc 3‖ * sin (th x - th (cc 3)) ^ 2 * u x ^ 2 ≤ 0.4056 * |sin (th x - th (cc 3))| * u x ^ 2
   simp [e,sin_sub_pi_div_two] at a b c d
   --> a : ‖x - cc 0‖⁻¹ * sin (th x) ^ 2 * u x ^ 2 ≤ 0.4056 * |sin (th x)| * u x ^ 2
   --> b : ‖x - cc 1‖⁻¹ * sin (th x) ^ 2 * u x ^ 2 ≤ 0.4056 * |sin (th x)| * u x ^ 2
   --> c : ‖x - cc 2‖⁻¹ * cos (th x) ^ 2 * u x ^ 2 ≤ 0.4056 * |cos (th x)| * u x ^ 2
   --> d : ‖x - cc 3‖⁻¹ * cos (th x) ^ 2 * u x ^ 2 ≤ 0.4056 * |cos (th x)| * u x ^ 2
   have k:6*|sin (th x)|+4*|cos (th x)|≤7.212:=by
    nlinarith only [sq_abs (sin (th x)),sq_abs (cos (th x)),sin_sq_add_cos_sq (th x),sq_nonneg (|sin (th x)|-5/6),sq_nonneg (|cos (th x)|-5/9)]
   have k:=mul_le_mul_of_nonneg_right k (sq_nonneg (u x))
   --> k : (6 * |sin (th x)| + 4 * |cos (th x)|) * u x ^ 2 ≤ 7.212 * u x ^ 2
   simp only [VV,mul_pow,one_div,cos_sq'] at c d ⊢
   --> c : ‖x - cc 2‖⁻¹ * (1 - sin (th x) ^ 2) * u x ^ 2 ≤ 0.4056 * |cos (th x)| * u x ^ 2
   --> d : ‖x - cc 3‖⁻¹ * (1 - sin (th x) ^ 2) * u x ^ 2 ≤ 0.4056 * |cos (th x)| * u x ^ 2
   --> ⊢ (5 * ‖x - cc 0‖⁻¹ + ‖x - cc 1‖⁻¹ + 2 * ‖x - cc 2‖⁻¹ + 2 * ‖x - cc 3‖⁻¹) * u x ^ 2 ≤ 5 * (‖x - cc 0‖⁻¹ * ((1 - sin (th x) ^ 2) * u x ^ 2)) + ‖x - cc 1‖⁻¹ * ((1 - sin (th x) ^ 2) * u x ^ 2) + 2 * (‖x - cc 2‖⁻¹ * (sin (th x) ^ 2 * u x ^ 2)) + 2 * (‖x - cc 3‖⁻¹ * (sin (th x) ^ 2 * u x ^ 2)) + 2.9253 * u x ^ 2
   linarith only [a,b,c,d,k,sq_nonneg (u x)]
  simp (disch:=fun_prop) only [integral_add,integral_const_mul] at N G V
  --> N : (∫ (a : Space), (cos (th a) * u a) ^ 2) + ∫ (a : Space), (sin (th a) * u a) ^ 2 = ∫ (x : Space), u x ^ 2
  --> G : (∫ (a : Space), gradSq (fun x => cos (th x) * u x) a) + ∫ (a : Space), gradSq (fun x => sin (th x) * u x) a ≤ (∫ (a : Space), gradSq u a) + 0.165 * ∫ (a : Space), u a ^ 2
  --> V : ∫ (x : Space), VV x * u x ^ 2 ≤ ((((5 * ∫ (a : Space), 1 / ‖a - cc 0‖ * (cos (th a) * u a) ^ 2) + ∫ (a : Space), 1 / ‖a - cc 1‖ * (cos (th a) * u a) ^ 2) + 2 * ∫ (a : Space), 1 / ‖a - cc 2‖ * (sin (th a) * u a) ^ 2) + 2 * ∫ (a : Space), 1 / ‖a - cc 3‖ * (sin (th a) * u a) ^ 2) + 2.9253 * ∫ (a : Space), u a ^ 2
  have a:=(A (cc 0)).2.2 u h;have b:=(A (cc 1)).2.2 u h;have c:=(B (cc 2)).2.2 u h;have d:=(B (cc 3)).2.2 u h
  --> a : -4.883 * ∫ (x : Space), (cos (th x) * u x) ^ 2 ≤ ((∫ (x : Space), gradSq (fun x => cos (th x) * u x) x) / 2 - 6.25 * ∫ (x : Space), 1 / ‖x - cc 0‖ * (cos (th x) * u x) ^ 2) + (6.25 ^ 2 / 2 - 4.883) * (∫ (x : Space), hs 6.25 (cc 0) (fun x => cos (th x)) x * u x) ^ 2
  --> b : -4.883 * ∫ (x : Space), (cos (th x) * u x) ^ 2 ≤ ((∫ (x : Space), gradSq (fun x => cos (th x) * u x) x) / 2 - 6.25 * ∫ (x : Space), 1 / ‖x - cc 1‖ * (cos (th x) * u x) ^ 2) + (6.25 ^ 2 / 2 - 4.883) * (∫ (x : Space), hs 6.25 (cc 1) (fun x => cos (th x)) x * u x) ^ 2
  --> c : -4.883 * ∫ (x : Space), (sin (th x) * u x) ^ 2 ≤ ((∫ (x : Space), gradSq (fun x => sin (th x) * u x) x) / 2 - 25 / 6 * ∫ (x : Space), 1 / ‖x - cc 2‖ * (sin (th x) * u x) ^ 2) + ((25 / 6) ^ 2 / 2 - 4.883) * (∫ (x : Space), hs (25 / 6) (cc 2) (fun x => sin (th x)) x * u x) ^ 2
  --> d : -4.883 * ∫ (x : Space), (sin (th x) * u x) ^ 2 ≤ ((∫ (x : Space), gradSq (fun x => sin (th x) * u x) x) / 2 - 25 / 6 * ∫ (x : Space), 1 / ‖x - cc 3‖ * (sin (th x) * u x) ^ 2) + ((25 / 6) ^ 2 / 2 - 4.883) * (∫ (x : Space), hs (25 / 6) (cc 3) (fun x => sin (th x)) x * u x) ^ 2
  have q(a):=sq_nonneg (∫x,f a x*u x)
  --> q : ∀ (a : Fin 4), 0 ≤ (∫ (x : Space), f a x * u x) ^ 2
  change _≤_+_*(∫x,f 0 x*u x)^2 at a
  --> a : … ≤ … + (6.25 ^ 2 / 2 - 4.883) * (∫ (x : Space), f 0 x * u x) ^ 2
  change _≤_+_*(∫x,f 1 x*u x)^2 at b
  --> b : … ≤ … + (6.25 ^ 2 / 2 - 4.883) * (∫ (x : Space), f 1 x * u x) ^ 2
  change _≤_+_*(∫x,f 2 x*u x)^2 at c
  --> c : … ≤ … + ((25 / 6) ^ 2 / 2 - 4.883) * (∫ (x : Space), f 2 x * u x) ^ 2
  change _≤_+_*(∫x,f 3 x*u x)^2 at d
  --> d : … ≤ … + ((25 / 6) ^ 2 / 2 - 4.883) * (∫ (x : Space), f 3 x * u x) ^ 2
  rw [form₁_self (by fun_prop) h.trial]
  --> ⊢ -8.013 * ∫ (x : Space), u x ^ 2 ≤ ((∫ (x : Space), gradSq u x) / 2 + ∫ (x : Space), -25 / 24 * VV x * u x ^ 2) + …
  simp only [mul_assoc,integral_const_mul,Fin.sum_univ_four,w,Matrix.cons_val]
  --> ⊢ -8.013 * ∫ (x : Space), u x ^ 2 ≤ ((∫ (x : Space), gradSq u x) / 2 + -25 / 24 * ∫ (a : Space), VV a * u a ^ 2) + (12.207 * (∫ (x : Space), f 0 x * u x) ^ 2 + 2.442 * (∫ (x : Space), f 1 x * u x) ^ 2 + 1.899 * (∫ (x : Space), f 2 x * u x) ^ 2 + 1.899 * (∫ (x : Space), f 3 x * u x) ^ 2)
  linarith [q 0,q 1,q 2,q 3,show 0≤∫x,u x^2 by positivity]
 have S(s):=filling_squares s hu p t (by fun_prop) (fun a _=>(fr a).1) (fun a _=>wp a) one
 --> S : ∀ (s : ℕ), (↑(spinCount 9 up s) * -8.013 - ∑ a, w a * ∫ (y : Space), f a y ^ 2) * ∫ (x : Config 9), ψ x ^ 2 ≤ ∑ i with spin up i = s, ((∫ (x : Config 9), gradSqOf i ψ x) / 2 + ∫ (x : Config 9), -25 / 24 * VV (x i) * ψ x ^ 2)
 have s:=add_spins (S 0) (S 1)
 --> s : ((↑(spinCount 9 up 0) * -8.013 - ∑ a, w a * ∫ (y : Space), f a y ^ 2) * ∫ (x : Config 9), ψ x ^ 2) + (↑(spinCount 9 up 1) * -8.013 - ∑ a, w a * ∫ (y : Space), f a y ^ 2) * ∫ (x : Config 9), ψ x ^ 2 ≤ ∑ i, ((∫ (x : Config 9), gradSqOf i ψ x) / 2 + ∫ (x : Config 9), -25 / 24 * VV (x i) * ψ x ^ 2)
 have W:∑a,w a*∫x,f a x^2≤18.447:=(sum_le_sum fun a _=>mul_le_of_le_one_right (wp a) (fr a).2).trans (by norm_num [w,Fin.sum_univ_succ])
 have wi(i:Fin 9):Integrable fun x=>VV (x i)*ψ x^2:=by unfold VV;/-> ⊢ Integrable (fun x => (5 * (1 / ‖x i - cc 0‖) + 1 / ‖x i - cc 1‖ + 2 * (1 / ‖x i - cc 2‖) + 2 * (1 / ‖x i - cc 3‖)) * ψ x ^ 2) volume -/ fun_prop
 have wm:=(regular_molecule 9 up nuclei).weight
 --> wm : Weight (molecule 9 up nuclei).potential
 have P:∫x,(nuclearRepulsion nuclei*ψ x^2-∑i,VV (x i)*ψ x^2)≤∫x,(molecule 9 up nuclei).potential x*ψ x^2:=by
  refine integral_mono (by fun_prop) (by fun_prop) fun x=>?_
  --> x : Fin 9 → Space
  --> ⊢ nuclearRepulsion nuclei * ψ x ^ 2 - ∑ i, VV (x i) * ψ x ^ 2 ≤ (molecule 9 up nuclei).potential x * ψ x ^ 2
  simp only [←sum_mul,←sub_mul];gcongr
  --> ⊢ nuclearRepulsion nuclei - ∑ i, VV (x i) ≤ (molecule 9 up nuclei).potential x
  have e(y):(nuclei.map fun n=>n.1/‖y-n.2‖).sum=VV y:=by simp [nuclei,VV,cc];/-> ⊢ 5 / ‖y - !₂[0.412, -1.495, 0]‖ + (‖y - !₂[-1.817, -2.013, 0]‖⁻¹ + (2 / ‖y - !₂[-61e-3, 2.372, 2.634]‖ + 2 / ‖y - !₂[-61e-3, 2.372, -2.634]‖)) = 5 * ‖y - !₂[0.412, -1.495, 0]‖⁻¹ + ‖y - !₂[-1.817, -2.013, 0]‖⁻¹ + 2 * ‖y - !₂[-61e-3, 2.372, 2.634]‖⁻¹ + 2 * ‖y - !₂[-61e-3, 2.372, -2.634]‖⁻¹ -/ ring
  simp only [molecule,coulomb,e,sum_sub_distrib]
  --> ⊢ … ≤ ∑ x_1, ∑ j < x_1, 1 / ‖x x_1 - x j‖ - ∑ i, VV (x i) + nuclearRepulsion nuclei
  linarith [show 0≤∑i,∑j∈Iio i,1/‖x i-x j‖ by positivity]
 rw [integral_sub (by fun_prop) (by fun_prop),integral_finsetSum _ fun i _=>wi i,integral_const_mul,n] at P
 --> P : nuclearRepulsion nuclei * 1 - ∑ i, ∫ (a : Fin 9 → Space), VV (a i) * ψ a ^ 2 ≤ …
 rw [energy_eq wm t.trial]
 --> ⊢ … ≤ ∑ i, (∫ (x : Config 9), gradSqOf i ψ x) / (2 * (molecule 9 up nuclei).mass i) + ∫ (x : Fin 9 → Space), (molecule 9 up nuclei).potential x * ψ x ^ 2
 simp only [show ∀i,(molecule 9 up nuclei).mass i=1 from fun _=>rfl,n,spinCount,if_true,one_ne_zero,if_false,Nat.cast_sub hu,sum_add_distrib,mul_assoc,integral_const_mul,←mul_sum,←sum_div] at s ⊢
 --> s : (↑up * -8.013 - ∑ a, w a * ∫ (y : Space), f a y ^ 2) * 1 + ((↑9 - ↑up) * -8.013 - ∑ a, w a * ∫ (y : Space), f a y ^ 2) * 1 ≤ (∑ i, ∫ (x : Config 9), gradSqOf i ψ x) / 2 + -25 / 24 * ∑ i, ∫ (a : Config 9), VV (a i) * ψ a ^ 2
 --> ⊢ … ≤ (∑ i, ∫ (x : Config 9), gradSqOf i ψ x) / (2 * 1) + …
 push_cast at s;/-> s : … + ((9 - ↑up) * -8.013 - ∑ a, w a * ∫ (y : Space), f a y ^ 2) * 1 ≤ … -/ linarith
end
end

-- Module T
section
open QM Finset Real
noncomputable section
def ix:Fin 9×Fin 3≃Fin 27:=finProdFinEquiv
def fl:(Fin 27→ℝ)≃L[ℝ]Config 9:=LinearEquiv.toContinuousLinearEquiv
 {toFun:=fun x i=>.toLp 2 fun k=>x (ix (i,k)),invFun:=fun x j=>x (ix.symm j).1 (ix.symm j).2,map_add':=fun _ _=>rfl,map_smul':=fun _ _=>rfl,left_inv:=fun x=>by simp,right_inv:=fun x=>by simp}
lemma fla (x i k):fl x i k=x (ix (i,k)):=rfl
lemma flm:MeasurePreserving fl:=by
 refine MeasurePreserving.symm fl.symm.toHomeomorph.toMeasurableEquiv ⟨fl.symm.continuous.measurable,(Measure.pi_eq fun s h=>?_).symm⟩
 --> s : Fin 27 → Set ℝ;  h : ∀ (i : Fin 27), MeasurableSet (s i)
 --> ⊢ (Measure.map (⇑fl.symm.toHomeomorph.toMeasurableEquiv) volume) (Set.univ.pi s) = ∏ i, volume (s i)
 rw [MeasurableEquiv.map_apply]
 --> ⊢ volume (⇑fl.symm.toHomeomorph.toMeasurableEquiv ⁻¹' Set.univ.pi s) = ∏ i, volume (s i)
 have e:fl.symm.toHomeomorph.toMeasurableEquiv ⁻¹' Set.univ.pi s=Set.univ.pi fun i=>(WithLp.ofLp:Space→_) ⁻¹' Set.univ.pi fun k=>s (ix (i,k)):=by
  ext x;simp only [Set.mem_preimage,Set.mem_univ_pi]
  --> x : Config 9
  --> ⊢ (∀ (i : Fin 27), … x i ∈ s i) ↔ ∀ (i : Fin 9) (i_1 : Fin 3), (x i).ofLp i_1 ∈ s (ix (i, i_1))
  show (∀j,x (ix.symm j).1 (ix.symm j).2∈s j)↔_
  --> ⊢ (∀ (j : Fin 27), (x (ix.symm j).1).ofLp (ix.symm j).2 ∈ s j) ↔ …
  rw [ix.surjective.forall];/-> ⊢ (∀ (x_1 : Fin 9 × Fin 3), (x (ix.symm (ix x_1)).1).ofLp (ix.symm (ix x_1)).2 ∈ s (ix x_1)) ↔ … -/ simp only [Equiv.symm_apply_apply,Prod.forall]
 --> e : ⇑fl.symm.toHomeomorph.toMeasurableEquiv ⁻¹' Set.univ.pi s = Set.univ.pi fun i => WithLp.ofLp ⁻¹' Set.univ.pi fun k => s (ix (i, k))
 rw [e,volume_pi_pi,←ix.prod_comp,Fintype.prod_prod_type]
 --> ⊢ ∏ i, volume (WithLp.ofLp ⁻¹' Set.univ.pi fun k => s (ix (i, k))) = ∏ x, ∏ y, volume (s (ix (x, y)))
 refine prod_congr rfl fun i _=>?_
 --> i : Fin 9;  x✝ : i ∈ univ
 --> ⊢ volume (WithLp.ofLp ⁻¹' Set.univ.pi fun k => s (ix (i, k))) = ∏ y, volume (s (ix (i, y)))
 rw [(PiLp.volume_preserving_ofLp _).measure_preimage (MeasurableSet.univ_pi fun _=>h _).nullMeasurableSet,volume_pi_pi]
lemma fli (g:Config 9→ℝ):∫x,g (fl x)=∫x,g x:=flm.integral_comp fl.toHomeomorph.measurableEmbedding g
def bb (j:Fin 27):ℝ:=![4.4,6.9,5.9] (ix.symm j).2
lemma bp (j): -bb j<bb j:=by unfold bb;generalize (ix.symm j).2=k;/-> k : Fin 3  ⊢ -![4.4, 6.9, 5.9] k < ![4.4, 6.9, 5.9] k -/ fin_cases k <;>norm_num
abbrev mu:=Measure.pi fun j=>volume.restrict (Set.Ico (-bb j) (bb j))
lemma mue:mu=volume.restrict (Set.univ.pi fun j=>Set.Ico (-bb j) (bb j)):=(Measure.restrict_pi_pi _ _).symm
def md (m:Fin 27→ℕ)(x:Fin 27→ℝ):=∏j,cosineMode (-bb j) (bb j) (m j) (x j)
def ev (j:Fin 27)(n:ℕ):ℝ:=(n*π/(bb j- -bb j))^2
lemma par:Parseval mu md:=Modes.parseval_pi fun j=>parseval_cosineMode (bp j)
lemma ml {ψ:Config 9→ℝ}(t:Test ψ):MemLp (fun x=>ψ (fl x)) 2 mu:=by
 rw [mue];/-> ⊢ MemLp (fun x => ψ (fl x)) 2 (volume.restrict (Set.univ.pi fun j => Set.Ico (-bb j) (bb j))) -/ exact (t.memLp.comp_measurePreserving flm).restrict _
lemma en {ψ:Config 9→ℝ}(t:Test ψ)(s):∑m∈s,(∑j,ev j (m j))*(∫x,md m x*ψ (fl x) ∂mu)^2≤∑i,∫x,gradSqOf i ψ x:=by
 have e:∑i,∫x,gradSqOf i ψ x=∑j,∫x,pd (unitOf (ix.symm j).1 (ix.symm j).2) ψ x^2:=by
  rw [←ix.sum_comp,Fintype.sum_prod_type];simp only [Equiv.symm_apply_apply]
  --> ⊢ ∑ i, ∫ (x : Config 9), gradSqOf i ψ x = ∑ x, ∑ x_1, ∫ (x_2 : Config 9), pd (unitOf x x_1) ψ x_2 ^ 2
  exact sum_congr rfl fun i _=>integral_finsetSum _ fun _ _=>((t.pd _).pow 2).integrable
 simp only [e,sum_mul];rw [sum_comm];refine sum_le_sum fun j _=>?_
 --> j : Fin 27;  x✝ : j ∈ univ
 --> ⊢ ∑ x ∈ s, ev j (x j) * (∫ (x_1 : Fin 27 → ℝ), md x x_1 * ψ (fl x_1) ∂mu) ^ 2 ≤ ∫ (x : Config 9), pd (unitOf (ix.symm j).1 (ix.symm j).2) ψ x ^ 2
 set v:=unitOf (ix.symm j).1 (ix.symm j).2 with hv
 --> ⊢ ∑ x ∈ s, ev j (x j) * (∫ (x_1 : Fin 27 → ℝ), md x x_1 * ψ (fl x_1) ∂mu) ^ 2 ≤ ∫ (x : Config 9), pd v ψ x ^ 2
 refine (Modes.energy_pi (fun j=>parseval_cosineMode (bp j)) (ml t) (ml (t.pd v)).integrable_sq (ε:=ev j) (fun _=>sq_nonneg _) j (fun x s=>?_) s).trans ?_
 --> x : Fin (26 + 1) → ℝ;  s : Finset ℕ
 --> ⊢ ∑ m ∈ s, ev j m * (∫ (t : ℝ) in Set.Ico (-bb j) (bb j), cosineMode (-bb j) (bb j) m t * ψ (fl (Function.update x j t)) ∂volume) ^ 2 ≤ ∫ (t : ℝ) in Set.Ico (-bb j) (bb j), pd v ψ (fl (Function.update x j t)) ^ 2 ∂volume
 · obtain ⟨y,l⟩:∃y,∀r,fl (Function.update x j r)=y+r•v:=⟨fl (Function.update x j 0),fun r=>by
    --> r : ℝ  ⊢ fl (Function.update x j r) = fl (Function.update x j 0) + r • v
    rw [hv];obtain ⟨⟨a,b⟩,rfl⟩:=ix.surjective j
    --> a : Fin 9;  b : Fin 3;  x✝ : ix (a, b) ∈ univ
    --> hv : v = unitOf (ix.symm (ix (a, b))).1 (ix.symm (ix (a, b))).2
    --> ⊢ fl (Function.update x (ix (a, b)) r) = fl (Function.update x (ix (a, b)) 0) + r • unitOf (ix.symm (ix (a, b))).1 (ix.symm (ix (a, b))).2
    ext i k;/-> i : Fin 9;  k : Fin 3  ⊢ (fl (Function.update x (ix (a, b)) r) i).ofLp k = ((… + …) i).ofLp k -/ by_cases p:i=a <;>by_cases q:k=b <;>simp [fla,unitOf,unit,p,q]⟩
   have d(r:ℝ):deriv (fun r:ℝ=>ψ (y+r•v)) r=pd v ψ (y+r•v):=
    (t.differentiableAt.hasFDerivAt.comp_hasDerivAt r (show HasDerivAt (fun r:ℝ=>y+r•v) v r by simpa using ((hasDerivAt_id r).smul_const v).const_add y)).deriv
   have c:ContDiff ℝ 1 ψ:=t.smooth.of_le (by simp)
   simpa only [l,d,ev] using (expands_cosine_interval (f:=fun r=>ψ (y+r•v)) (bp j) (by fun_prop)).energy s
 --> ⊢ (∫ (x : Fin (26 + 1) → ℝ), pd v ψ (fl x) ^ 2 ∂Measure.pi fun j => volume.restrict (Set.Ico (-bb j) (bb j))) ≤ ∫ (x : Config 9), pd v ψ x ^ 2
 · rw [←fli];show ∫x,_ ∂mu≤_
   --> ⊢ ∫ (x : Fin 27 → ℝ), pd v ψ (fl x) ^ 2 ∂mu ≤ ∫ (x : Fin 27 → ℝ), pd v ψ (fl x) ^ 2
   rw [mue];/-> ⊢ ∫ (x : Fin 27 → ℝ) in Set.univ.pi fun j => Set.Ico (-bb j) (bb j), pd v ψ (fl x) ^ 2 ∂volume ≤ … -/ exact setIntegral_le_integral ((t.pd v).memLp.comp_measurePreserving flm).integrable_sq (.of_forall fun _=>sq_nonneg _)
lemma theta {a:ℝ}(h:0<a)(n):∑i∈range (n+1),exp (-a*(i:ℝ)^2)≤√(π/a)/2+1 := …  -- left out, as it's proved elsewhere
def ZB:ℝ:=(10.94*16.58*14.32)^9
lemma zs (s:Finset (Fin 27→ℕ)):∑m∈s,exp (-(∑j,ev j (m j))/16)≤ZB:=by
 let n:=s.sup fun m=>univ.sup m
 refine (sum_le_sum_of_subset_of_nonneg (t:=Fintype.piFinset fun _=>range (n+1)) (fun m h=>Fintype.mem_piFinset.2 fun j=>mem_range_succ_iff.2 ((le_sup (mem_univ j)).trans (le_sup (f:=fun m=>univ.sup m) h))) fun _ _ _=>exp_nonneg _).trans ?_
 --> ⊢ ∑ i ∈ Fintype.piFinset fun x => range (n + 1), rexp ((-∑ j, ev j (i j)) / 16) ≤ ZB
 simp only [←sum_neg_distrib,sum_div,exp_sum]
 --> ⊢ ∑ x ∈ Fintype.piFinset fun x => range (n + 1), ∏ x_1, rexp (-ev x_1 (x x_1) / 16) ≤ ZB
 rw [←prod_univ_sum (fun _=>range (n+1)) fun j i=>exp (-ev j i/16)]
 --> ⊢ ∏ i, ∑ j ∈ range (n + 1), rexp (-ev i j / 16) ≤ ZB
 have e:ZB=∏j,![10.94,16.58,14.32] (ix.symm j).2:=by
  rw [←ix.prod_comp,Fintype.prod_prod_type];/-> ⊢ ZB = ∏ x, ∏ y, ![10.94, 16.58, 14.32] (ix.symm (ix (x, y))).2 -/ simp [ZB,Fin.prod_univ_three]
 rw [e];refine prod_le_prod (by intros;positivity) fun j _=>?_
 --> j : Fin 27;  x✝ : j ∈ univ
 --> ⊢ ∑ j_1 ∈ range (n + 1), rexp (-ev j j_1 / 16) ≤ ![10.94, 16.58, 14.32] (ix.symm j).2
 have b:0<bb j:=by linarith [bp j]
 refine le_trans (le_of_eq (sum_congr rfl fun i _=>congrArg _ ?_)) ((theta (a:=π^2/(64*bb j^2)) (by positivity) n).trans ?_)
 --> i : ℕ;  x✝ : i ∈ range (n + 1)  ⊢ -ev j i / 16 = -(π ^ 2 / (64 * bb j ^ 2)) * ↑i ^ 2
 · unfold ev;rw [sub_neg_eq_add,←two_mul];/-> ⊢ -(↑i * π / (2 * bb j)) ^ 2 / 16 = -(π ^ 2 / (64 * bb j ^ 2)) * ↑i ^ 2 -/ ring
 --> ⊢ √(π / (π ^ 2 / (64 * bb j ^ 2))) / 2 + 1 ≤ ![10.94, 16.58, 14.32] (ix.symm j).2
 have q:√(π/(π^2/(64*bb j^2)))^2*3.1415≤64*bb j^2:=by
  refine (mul_le_mul_of_nonneg_left pi_gt_d4.le (sq_nonneg _)).trans (le_of_eq ?_)
  --> ⊢ √(π / (π ^ 2 / (64 * bb j ^ 2))) ^ 2 * π = 64 * bb j ^ 2
  rw [sq_sqrt (by positivity)];/-> ⊢ π / (π ^ 2 / (64 * bb j ^ 2)) * π = 64 * bb j ^ 2 -/ field_simp
 generalize √(π/(π^2/(64*bb j^2)))=z at q ⊢
 --> z : ℝ;  q : z ^ 2 * 3.1415 ≤ 64 * bb j ^ 2  ⊢ z / 2 + 1 ≤ ![10.94, 16.58, 14.32] (ix.symm j).2
 unfold bb at q;generalize (ix.symm j).2=k at q ⊢
 --> k : Fin 3;  q : z ^ 2 * 3.1415 ≤ 64 * ![4.4, 6.9, 5.9] k ^ 2  ⊢ z / 2 + 1 ≤ ![10.94, 16.58, 14.32] k
 fin_cases k <;>norm_num at q ⊢ <;>nlinarith
lemma trc {n}(ψ:Fin n→ Config 9→ℝ)(t:∀a,Test (ψ a))(w:∀a x,ψ a x≠0→∀i,x i∈region)(o:∀a b,∫x,ψ a x*ψ b x=if a=b then 1 else 0):∑a,exp (-(∑i,∫x,gradSqOf i (ψ a) x)/16)≤ZB:=by
 have O(a b):∫x,ψ a (fl x)*ψ b (fl x) ∂mu=if a=b then 1 else 0:=by
  rw [←o,←fli,mue];refine setIntegral_eq_integral_of_forall_compl_eq_zero fun x h=>?_
  --> x : Fin 27 → ℝ;  h : x ∉ Set.univ.pi fun j => Set.Ico (-bb j) (bb j)  ⊢ ψ a (fl x) * ψ b (fl x) = 0
  by_contra z;refine h fun j _=>?_
  --> z : ¬ψ a (fl x) * ψ b (fl x) = 0;  j : Fin 27;  x✝ : j ∈ Set.univ
  --> ⊢ x j ∈ (fun j => Set.Ico (-bb j) (bb j)) j
  obtain ⟨⟨i,k⟩,rfl⟩:=ix.surjective j
  --> i : Fin 9;  k : Fin 3;  x✝ : ix (i, k) ∈ Set.univ
  --> ⊢ x (ix (i, k)) ∈ (fun j => Set.Ico (-bb j) (bb j)) (ix (i, k))
  obtain ⟨p,q,r⟩:=w a _ (left_ne_zero_of_mul z) i
  --> p : |(fl x i).ofLp 0| < 4.4;  q : |(fl x i).ofLp 1| < 6.9;  r : |(fl x i).ofLp 2| < 5.9
  refine Set.Ioo_subset_Ico_self (abs_lt.1 ?_)
  --> ⊢ |x (ix (i, k))| < bb (ix (i, k))
  simp only [bb,Equiv.symm_apply_apply];fin_cases k;/-> x✝ : ix (i, (fun i => i) ⟨0, ⋯⟩) ∈ Set.univ  ⊢ |x (ix (i, (fun i => i) ⟨0, ⋯⟩))| < ![4.4, 6.9, 5.9] ((fun i => i) ⟨0, ⋯⟩) -/ exacts [p,q,r]
 let c(a m):=(∫x,md m x*ψ a (fl x) ∂mu)^2
 let e(m:Fin 27→ℕ):=∑j,ev j (m j)
 have B(m):∑a,c a m≤1:=by
  have q:=QM.bessel univ (fun a _=>ml (t a)) (fun a _ b _=>O a b) (par.memLp m)
  --> q : ∑ i, (∫ (x : Fin 27 → ℝ), ψ i (fl x) * md m x ∂mu) ^ 2 ≤ ∫ (x : Fin 27 → ℝ), md m x ^ 2 ∂mu
  have z:∫x,md m x^2 ∂mu=1:=by
   simp only [md,←prod_pow]
   --> ⊢ ∫ (x : Fin 27 → ℝ), ∏ x_1, cosineMode (-bb x_1) (bb x_1) (m x_1) (x x_1) ^ 2 ∂mu = 1
   rw [integral_fintype_prod_eq_prod (fun j x=>cosineMode (-bb j) (bb j) (m j) x^2)]
   --> ⊢ ∏ i, ∫ (x : ℝ) in Set.Ico (-bb i) (bb i), cosineMode (-bb i) (bb i) (m i) x ^ 2 = 1
   simp [sq,integral_cosineMode_mul (bp _)]
  simpa only [z,c,mul_comm] using q
 have S:Summable fun m=>exp (-e m/16):=summable_of_sum_le (fun _=>exp_nonneg _) zs
 have C (a):Summable fun m=>exp (-e m/16)*c a m:=S.of_nonneg_of_le (fun m=>by positivity) fun m=>mul_le_of_le_one_right (exp_nonneg _) ((single_le_sum (f:=fun a=>c a m) (fun _ _=>sq_nonneg _) (mem_univ a)).trans (B m))
 refine le_trans (sum_le_sum fun a _=>?_) ((hasSum_le (fun m=>?_) (hasSum_sum (s:=univ) fun a _=>(C a).hasSum) S.hasSum).trans (S.tsum_le_of_sum_le zs))
 swap
 --> m : Fin 27 → ℕ  ⊢ ∑ i, rexp (-e m / 16) * c i m ≤ rexp (-e m / 16)
 · rw [←mul_sum];/-> ⊢ rexp (-e m / 16) * ∑ i, c i m ≤ rexp (-e m / 16) -/ exact mul_le_of_le_one_right (exp_nonneg _) (B m)
 --> a : Fin n;  x✝ : a ∈ univ
 --> ⊢ rexp ((-∑ i, ∫ (x : Config 9), gradSqOf i (ψ a) x) / 16) ≤ ∑' (b : Fin 27 → ℕ), rexp (-e b / 16) * c a b
 have E:=en (t a)
 --> E : ∀ (s : Finset (Fin 27 → ℕ)), ∑ m ∈ s, (∑ j, ev j (m j)) * (∫ (x : Fin 27 → ℝ), md m x * ψ a (fl x) ∂mu) ^ 2 ≤ ∑ i, ∫ (x : Config 9), gradSqOf i (ψ a) x
 generalize (∑i,∫x,gradSqOf i (ψ a) x)=Q at E ⊢
 --> Q : ℝ;  E : ∀ (s : Finset (Fin 27 → ℕ)), … ≤ Q
 --> ⊢ rexp (-Q / 16) ≤ ∑' (b : Fin 27 → ℕ), rexp (-e b / 16) * c a b
 have N:HasSum (c a) 1:=by
  have q:=par.hasSum _ (ml (t a))
  --> q : HasSum (fun m => (∫ (x : Fin 27 → ℝ), md m x * ψ a (fl x) ∂mu) ^ 2) (∫ (x : Fin 27 → ℝ), ψ a (fl x) ^ 2 ∂mu)
  rwa [show ∫x,ψ a (fl x)^2 ∂mu=1 by simp [sq,O]] at q
 have M:Summable fun m=>e m*c a m:=summable_of_sum_le (fun m=>by simp only [e,ev,Pi.zero_apply];positivity) E
 have l:=M.tsum_le_of_sum_le E
 --> l : ∑' (i : Fin 27 → ℕ), e i * c a i ≤ Q
 refine le_trans (le_mul_of_one_le_right (exp_nonneg _) (by linarith)) (hasSum_le (fun m=>?_) (((N.mul_left (1+Q/16)).sub (M.hasSum.div_const 16)).mul_left (exp (-Q/16))) (C a).hasSum)
 --> m : Fin 27 → ℕ
 --> ⊢ rexp (-Q / 16) * ((1 + Q / 16) * c a m - e m * c a m / 16) ≤ rexp (-e m / 16) * c a m
 rw [show -e m/16= -Q/16+(Q-e m)/16 by ring,exp_add]
 --> ⊢ rexp (-Q / 16) * ((1 + Q / 16) * c a m - e m * c a m / 16) ≤ rexp (-Q / 16) * rexp ((Q - e m) / 16) * c a m
 linarith [mul_le_mul_of_nonneg_left (add_one_le_exp ((Q-e m)/16)) (show 0≤exp (-Q/16)*c a m by positivity)]
end
end

-- Module Main
theorem Facts.U (h : _root_.Facts) : U.Facts :=
  ⟨h.1, h.2.1, h.2.2.1, h.2.2.2.1, trivial⟩
section
open QM Finset Real in
theorem main : Facts → Claim (-120.17) ∧ ¬Claim (-19.3) := by
 intro F
 --> F : Facts
 have r:7.9<nuclearRepulsion nuclei:=by rw [nr];/-> ⊢ 7.9 < Numerics.NR -/ exact F.U.2.2.1
 let S(u):=(molecule 9 u nuclei).confine region
 let A(u):Set ℝ:={Z|∃(n:ℕ)(ψ:Fin n→ Config 9→ ℝ),(∀a,(S u).IsState (ψ a))∧(∀a b,a≠b→ ∫x,ψ a x*ψ b x=0)∧Z=∑a,exp (-(S u).energy (ψ a)/0.32)}
 have B(u)(h:u∈range 10):∀z∈A u,z≤exp (96.77/0.32)*ZB:=by
  rintro _ ⟨n,ψ,s,o,rfl⟩
  --> n : ℕ;  ψ : Fin n → Config 9 → ℝ;  s : ∀ (a : Fin n), (S u).IsState (ψ a)
  --> o : ∀ (a b : Fin n), a ≠ b → ∫ (x : Config 9), ψ a x * ψ b x = 0
  --> ⊢ ∑ a, rexp (-(S u).energy (ψ a) / 0.32) ≤ rexp (96.77 / 0.32) * ZB
  have t(a):Test (ψ a):=⟨(s a).1,(s a).2.1⟩
  refine le_trans ?_ (mul_le_mul_of_nonneg_left (trc ψ t (fun a=>(s a).2.2.1.2) fun a b=>?_) (exp_nonneg _))
  --> ⊢ … ≤ rexp (96.77 / 0.32) * ∑ a, rexp ((-∑ i, ∫ (x : Config 9), gradSqOf i (ψ a) x) / 16)
  · rw [mul_sum];refine sum_le_sum fun a _=>?_
    --> a : Fin n;  x✝ : a ∈ univ  ⊢ rexp (-(S u).energy (ψ a) / 0.32) ≤ rexp (96.77 / 0.32) * …
    have l:_≤(S u).energy (ψ a):=low (mem_range_succ_iff.1 h) (t a) (s a).2.2.1.1 (s a).2.2.2
    --> l : nuclearRepulsion nuclei - 104.67 + 2e-2 * ∑ i, ∫ (x : Config 9), gradSqOf i (ψ a) x ≤ (S u).energy (ψ a)
    rw [←exp_add,exp_le_exp];norm_num at l r ⊢;/-> l : nuclearRepulsion nuclei - 10467 / 100 + 1 / 50 * … ≤ (S u).energy (ψ a);  r : 79 / 10 < nuclearRepulsion nuclei  ⊢ -(S u).energy (ψ a) / (8 / 25) ≤ 9677 / 32 + (-∑ i, ∫ (x : Config 9), gradSqOf i (ψ a) x) / 16 -/ linarith
  --> a b : Fin n  ⊢ ∫ (x : Config 9), ψ a x * ψ b x = if a = b then 1 else 0
  · split_ifs with e
    --> e : a = b  ⊢ ∫ (x : Config 9), ψ a x * ψ b x = 1
    · simpa only [e,sq] using (s b).2.2.2
    --> e : ¬a = b  ⊢ ∫ (x : Config 9), ψ a x * ψ b x = 0
    · exact o a b e
 have z(u):0∈A u:=⟨0,Fin.elim0,by simp,by simp,by simp⟩
 have hi:=sum_le_sum fun u h=>csSup_le ⟨0,z u⟩ (B u h)
 --> hi : ∑ i ∈ range 10, sSup (A i) ≤ ∑ i ∈ range 10, rexp (96.77 / 0.32) * ZB
 obtain ⟨ψ,s,(e:(S 5).energy ψ<_)⟩:=upper F.U
 --> ψ : (Fin 9 → Space) → ℝ;  s : ((molecule 9 5 nuclei).confine region).IsState ψ
 --> e : (S 5).energy ψ < -19.3
 have lo:exp (-(S 5).energy ψ/0.32)≤∑u∈range 10,sSup (A u):=
  (le_csSup ⟨_,B 5 (by simp)⟩ ⟨1,fun _=>ψ,fun _=>s,fun a b h=>(h (Subsingleton.elim a b)).elim,by simp⟩).trans (single_le_sum (f:=fun u=>sSup (A u)) (fun u h=>le_csSup ⟨_,B u h⟩ (z u)) (by simp))
 have p:=(exp_pos _).trans_le lo
 --> p : 0 < ∑ u ∈ range 10, sSup (A u)
 have l:=(le_log_iff_exp_le p).2 lo
 --> l : -(S 5).energy ψ / 0.32 ≤ log (∑ u ∈ range 10, sSup (A u))
 have k:10*ZB≤exp (73+0.125):=by
  rw [exp_add,show exp 73=exp 1^73 by simp]
  --> ⊢ 10 * ZB ≤ rexp 1 ^ 73 * rexp 0.125
  grw [←exp_one_gt_d9,←add_one_le_exp 0.125];/-> ⊢ 10 * ZB ≤ 2.7182818283 ^ 73 * (0.125 + 1) -/ norm_num [ZB]
 have h:log (∑u∈range 10,sSup (A u))≤96.77/0.32+(73+0.125):=by
  rw [log_le_iff_le_exp p,exp_add];grw [hi,←k];simp;/-> ⊢ 10 * (rexp (96.77 / 0.32) * ZB) ≤ rexp (96.77 / 0.32) * (10 * ZB) -/ linarith
 have q:quantity= -0.32*log (∑u∈range 10,sSup (A u)):=rfl
 simp only [Claim,q];norm_num at h l e ⊢;/-> h : log (∑ u ∈ range 10, sSup (A u)) ≤ 12017 / 32;  l : -(S 5).energy ψ / (8 / 25) ≤ log (∑ u ∈ range 10, sSup (A u));  e : (S 5).energy ψ < -(193 / 10)  ⊢ 8 / 25 * log (∑ u ∈ range 10, sSup (A u)) ≤ 12017 / 100 ∧ 193 / 10 < 8 / 25 * log (∑ u ∈ range 10, sSup (A u)) -/ constructor <;>linarith
end
```
